# BClF⁺: electron repulsion: bounds proved in Lean

## Problem

I want rigorous lower and upper bounds on the electrons' repulsion energy in the ground state of the ion BClF⁺ (SMILES F[B+]Cl) with one F–B bond stretched to about 2.5 times its length. That is the mean of 1/rᵢⱼ summed over the pairs of electrons, in hartree. The Hamiltonian is the nonrelativistic Coulomb one, with fixed point nuclei, whose positions the Lean file below gives in bohr. If the lowest level is degenerate, I want the least value over its real wave functions.

## Result

The exact value is between 0 and 455.01.

## The claim in Lean 4

```lean
import Mathlib

open MeasureTheory

abbrev Space := EuclideanSpace ℝ (Fin 3)

/-- `N` quantum particles: their masses, their potential energy, and a condition on their wave function. -/
structure Particles (N : ℕ) where
  mass : Fin N → ℝ
  potential : (Fin N → Space) → ℝ
  Allowed : ((Fin N → Space) → ℝ) → Prop

def Particles.IsState {N : ℕ} (S : Particles N) (ψ : (Fin N → Space) → ℝ) : Prop :=
  ContDiff ℝ (⊤ : ℕ∞) ψ ∧ HasCompactSupport ψ ∧ S.Allowed ψ ∧ ∫ x, ψ x ^ 2 = 1

noncomputable def kinetic {N : ℕ} (mass : Fin N → ℝ) (ψ : (Fin N → Space) → ℝ)
    (x : Fin N → Space) : ℝ :=
  ∑ i, ∑ k, fderiv ℝ ψ x (Pi.single i (EuclideanSpace.single k 1)) ^ 2 / (2 * mass i)

noncomputable def Particles.energy {N : ℕ} (S : Particles N) (ψ : (Fin N → Space) → ℝ) : ℝ :=
  ∫ x, (kinetic S.mass ψ x + S.potential x * ψ x ^ 2)

noncomputable def Particles.groundEnergy {N : ℕ} (S : Particles N) : ℝ :=
  sInf (S.energy '' {ψ | S.IsState ψ})

/-- The Pauli principle for electrons, of which the first `up` have spin up and the rest spin down. -/
def Pauli {N : ℕ} (up : ℕ) (ψ : (Fin N → Space) → ℝ) : Prop :=
  ∀ i j : Fin N, i ≠ j → (i.val < up ↔ j.val < up) → ∀ x, ψ (x ∘ Equiv.swap i j) = -ψ x

/-- The Coulomb energy of electrons at `x`, among nuclei given as (charge, position). -/
noncomputable def coulomb {N : ℕ} (nuclei : List (ℝ × Space)) (x : Fin N → Space) : ℝ :=
  ∑ i, ((∑ j ∈ Finset.Iio i, 1 / ‖x i - x j‖) - (nuclei.map fun n => n.1 / ‖x i - n.2‖).sum)

/-- The Coulomb repulsion of the nuclei, with each pair counted once. -/
noncomputable def nuclearRepulsion : List (ℝ × Space) → ℝ
  | [] => 0
  | n :: rest => (rest.map fun m => n.1 * m.1 / ‖n.2 - m.2‖).sum + nuclearRepulsion rest

/-- `N` electrons, `up` of them with spin up, among fixed nuclei. -/
noncomputable def molecule (N up : ℕ) (nuclei : List (ℝ × Space)) : Particles N where
  mass _ := 1
  potential x := coulomb nuclei x + nuclearRepulsion nuclei
  Allowed := Pauli up

/-- The same particles, with a further condition on their wave function. -/
def Particles.restrict {N : ℕ} (S : Particles N) (P : ((Fin N → Space) → ℝ) → Prop) : Particles N :=
  { S with Allowed := fun ψ => S.Allowed ψ ∧ P ψ }

/-- The same particles, with `V` added to their potential energy. -/
def Particles.perturb {N : ℕ} (S : Particles N) (V : (Fin N → Space) → ℝ) : Particles N :=
  { S with potential := fun x => S.potential x + V x }

/-- The energy levels, by the min-max principle. They are counted from 0, with multiplicity. -/
noncomputable def Particles.level {N : ℕ} (S : Particles N) (k : ℕ) : ℝ :=
  sInf {E | ∃ ψ : Fin (k + 1) → (Fin N → Space) → ℝ, ∀ c : Fin (k + 1) → ℝ, ∑ a, c a ^ 2 = 1 →
    S.IsState (∑ a, c a • ψ a) ∧ S.energy (∑ a, c a • ψ a) ≤ E}

noncomputable def mean {N : ℕ} (f ψ : (Fin N → Space) → ℝ) : ℝ :=
  ∫ x, f x * ψ x ^ 2

/-- The value of `A` in the ground state, or its least value if there are several: the lower limit of
`A ψ` as the energy of `ψ` tends to the lowest. -/
noncomputable def Particles.groundValue {N : ℕ} (S : Particles N) (A : ((Fin N → Space) → ℝ) → ℝ) : ℝ :=
  sSup {a | ∃ ε > 0, ∀ ψ, S.IsState ψ → S.energy ψ ≤ S.groundEnergy + ε → a ≤ A ψ}

/-- The sum of `g` of the distance over the pairs of electrons, with each pair counted once. -/
noncomputable def pairSum {N : ℕ} (g : ℝ → ℝ) (x : Fin N → Space) : ℝ :=
  ∑ i, ∑ j ∈ Finset.Iio i, g ‖x i - x j‖

noncomputable def nuclei : List (ℝ × Space) :=
  [(9, !₂[0, 0, -5.768]), (5, !₂[0, 0, 0.104]), (17, !₂[0, 0, 3.023])]

noncomputable def quantity : ℝ :=
  (molecule 30 15 nuclei).groundValue (mean (pairSum fun r => 1 / r))

def Claim (bound : ℝ) : Prop :=
  bound ≤ quantity
```

## Numerical facts

These assertions were checked in ball arithmetic. The proof assumes them, as the proposition `Facts` about exact real numbers, with their definitions in the namespace `Numerics`. A body of `...` stands for an array in the certificate.

```python
# Left out here: 74 repetitive lines, which define qm_gauss_derivative, qm_gauss_coefficient, qm_boys_down, qm_hermite_coulomb, qm_expansion, qm_product, qm_overlap, qm_slopes, qm_triple, ex, ce, an and more.

@table(15,49)
def UU(i: Nat,p: Nat) -> Real:
    return (co(i,p)-sum((WW(k,i)/sqrt(WW(k,k))*UU(k,p) if k<i else 0) for k in range(i)))/sqrt(WW(i,i))
@table(49,49)
def PP(p: Nat,q: Nat) -> Real:
    return sum(UU(i,p)*UU(i,q) for i in range(15))
@table(49,49,3,3)
def EE(p: Nat,q: Nat,k: Nat,t: Nat) -> Real:
    return qm_product(ex(p),ce(p,k),an(p,k),ex(q),ce(q,k),an(q,k),t)
@table(49,49,3)
def pc(p: Nat,q: Nat,k: Nat) -> Real:
    return (ex(p)*ce(p,k)+ex(q)*ce(q,k))/(ex(p)+ex(q))
def att(p: Nat,q: Nat,z: Real) -> Real:
    return 2*pi/(ex(p)+ex(q))*sum(EE(p,q,0,t)*sum(EE(p,q,1,u)*sum(EE(p,q,2,v)*qm_hermite_coulomb(ex(p)+ex(q),t,u,v,pc(p,q,0)-0,pc(p,q,1)-0,pc(p,q,2)-z) for v in range(an(p,2)+an(q,2)+1)) for u in range(an(p,1)+an(q,1)+1)) for t in range(an(p,0)+an(q,0)+1))
def kin(p: Nat,q: Nat) -> Real:
    return sum(prod((qm_slopes(ex(p),ce(p,j),an(p,j),ex(q),ce(q,j),an(q,j)) if j==k else ov(p,q,j)) for j in range(3))/2 for k in range(3))
def eri(p: Nat,q: Nat,r: Nat,s: Nat) -> Real:
    a=ex(p)+ex(q)
    b=ex(r)+ex(s)
    return 2*pi**2*sqrt(pi/(a+b))/(a*b)*sum(EE(p,q,0,t)*sum(EE(p,q,1,u)*sum(EE(p,q,2,v)*sum(EE(r,s,0,i)*sum(EE(r,s,1,j)*sum(EE(r,s,2,k)*((-1)**(i+j+k)*qm_hermite_coulomb(a*b/(a+b),t+i,u+j,v+k,pc(p,q,0)-pc(r,s,0),pc(p,q,1)-pc(r,s,1),pc(p,q,2)-pc(r,s,2))) for k in range(an(r,2)+an(s,2)+1)) for j in range(an(r,1)+an(s,1)+1)) for i in range(an(r,0)+an(s,0)+1)) for v in range(an(p,2)+an(q,2)+1)) for u in range(an(p,1)+an(q,1)+1)) for t in range(an(p,0)+an(q,0)+1))
@table(49,49,49,49)
def ert(p: Nat,q: Nat,r: Nat,s: Nat) -> Real:
    return eri(p,q,r,s) if p<=q and r<=s else 0
def sw(x: Real) -> Real:
    return sin(max(0,min(pi/2,x)))**2
def wa(z: Real) -> Real:
    return sw(0.28*(z+5.75))
def wb(z: Real) -> Real:
    return sw(0.68*(z+(-0.11)))
def gr(i: Nat) -> Real:
    return -5.768+real(i)*8.791/4000
def tm(Z: Real,c: Real,d: Real,w: Real,l: Real,r: Real) -> Real:
    return Z*((1-w)/max(0.001,max(l-c,c-r)))-d*w
def cell(l: Real,r: Real) -> Real:
    return tm(9,-5.768,0.5+0.775524*30.375,1-wa(r),l,r)+tm(5,0.104,28.5+1.0*9.375,wa(l)*(1-wb(r)),l,r)+tm(17,3.023,41-289/18,wa(l)*wb(l),l,r)
assert all(cell(gr(i),gr(i+1))+41<19.9924 for i in range(4001))
assert all(0<ex(p) for p in range(49))
assert all(0<WW(i,i) for i in range(15))
assert show(sum((PP(p,q)+PP(p,q))*(kin(p,q)-(9*att(p,q,-5.768)+5*att(p,q,0.104)+17*att(p,q,3.023))) for p in range(49) for q in range(49))+sum(((PP(p,q)+PP(p,q))*(PP(r,s)+PP(r,s))-PP(p,s)*PP(q,r)-PP(p,s)*PP(q,r))*ert(min(p,q),max(p,q),min(r,s),max(r,s)) for p in range(49) for q in range(49) for r in range(49) for s in range(49))/2)< -636.19
```

The certificate's arrays, by value or by size: ex: 49; ce: 49 × 3; an: 49 × 3; co: 15 × 49.

The calls to `show` printed:

```text
[-636.2076231758060809386426 +/- 2.87e-23]
```

## Proof

Comments that start with `-->` or `/->` are Lean's own output: what is new in the first goal and its hypotheses before the next tactic, apart from very long entries. In them, … is a subterm that hasn't changed since that goal or hypothesis was last shown.

```lean
-- Left out here: 1339 repetitive declarations (Config, unit, unitOf, …, Facts).

-- Module Main
theorem Facts.N (h : _root_.Facts) : N.Facts :=
  ⟨h.1, h.2.1, h.2.2.1, h.2.2.2.1, trivial⟩
section
open QM Numerics Finset
noncomputable section
def bs (p:ℕ) := gto (ex p) (.toLp 2 fun k=>ce p k) (fun k=>an p k)
def vv (y:Space) : ℝ := -(9*(1/‖y-!₂[0,0,-5.768]‖)+5*(1/‖y-!₂[0,0,0.104]‖)+17*(1/‖y-!₂[0,0,3.023]‖))
lemma vw : Weight vv := by unfold vv; fun_prop
lemma ve (y:Space) : -(nuclei.map fun n=>n.1/‖y-n.2‖).sum=vv y := by
  simp only [nuclei,vv,List.map,List.sum_cons,List.sum_nil]; ring
lemma hf (h:N.Facts) : (molecule 30 15 nuclei).groundEnergy<nuclearRepulsion nuclei-636.19 := by
  obtain ⟨-,hp,hw,he⟩:=h
  --> hp : ∀ p < 49, 0 < ex p;  hw : ∀ i < 15, 0 < WW i i
  --> he : ∑ p ∈ range 49, ∑ q ∈ range 49, (PP p q + PP p q) * (kin p q - (9 * att p q (-5.768) + 5 * att p q 0.104 + 17 * att p q 3.023)) + (∑ p ∈ range 49, ∑ q ∈ range 49, ∑ r ∈ range 49, ∑ s ∈ range 49, ((PP p q + PP p q) * (PP r s + PP r s) - PP p s * PP q r - PP p s * PP q r) * ert (min p q) (max p q) (min r s) (max r s)) / 2 < -636.19 ∧ True
  have hb : ∀p<49,Trial (bs p) := fun p h=>by have:=hp p h; unfold bs; /-> p : ℕ;  h : p < 49;  this : 0 < ex p  ⊢ Trial (gto (ex p) (WithLp.toLp 2 fun k => ce p ↑k) fun k => an p ↑k) -/ fun_prop (disch:=assumption)
  have pp {p q} (a:p<49) (b:q<49) := add_pos (hp p a) (hp q b)
  --> pp : ∀ {p q : ℕ}, p < 49 → q < 49 → 0 < ex p + ex q
  have o := orbitals_of_gramSchmidt (n:=15) (U:=UU) hb SS co WW
    (fun p a q b=>by unfold bs; rw [gto_overlap (pp a b),SS,prod_range]; /-> p : ℕ;  a : p < 49;  q : ℕ;  b : q < 49  ⊢ ∏ k, qm_overlap (ex p) ((WithLp.toLp 2 fun k => ce p ↑k).ofLp k) (an p ↑k) (ex q) ((WithLp.toLp 2 fun k => ce q ↑k).ofLp k) (an q ↑k) = ∏ i, ov p q ↑i -/ rfl)
    (fun j _ i _=>by rw [WW]; congr 1; /-> j : ℕ;  x✝¹ : j < 15;  i : ℕ;  x✝ : i ≤ j  ⊢ (∑ k ∈ range i, if k < i then WW k j * WW k i / WW k k else 0) = ∑ k ∈ range i, WW k j * WW k i / WW k k -/ exact sum_congr rfl fun k h=>by simp [mem_range.1 h])
    (fun i p=>by rw [UU]; congr 2; exact sum_congr rfl fun k h=>by simp [mem_range.1 h]) hw
  --> o : Orbitals 15 (combine 49 bs UU)
  obtain ⟨a,b,c⟩:=occupy_spec (N:=30) o o rfl
  --> a : Trial (occupy 30 15 (combine 49 bs UU) (combine 49 bs UU))
  --> b : Pauli 15 (occupy 30 15 (combine 49 bs UU) (combine 49 bs UU))
  --> c : ∫ (x : Config 30), occupy 30 15 (combine 49 bs UU) (combine 49 bs UU) x ^ 2 = 1
  apply (regular_molecule _ _ _).groundEnergy_lt ((smoothable_pauli 15).admits a b)
  --> ⊢ (molecule 30 15 nuclei).energy (occupy 30 15 (combine 49 bs UU) (combine 49 bs UU)) < (nuclearRepulsion nuclei - 636.19) * ∫ (x : Config 30), occupy 30 15 (combine 49 bs UU) (combine 49 bs UU) x ^ 2
  rw [c,←form_self,(elements_molecule 30 15 nuclei).density (P:=PP) (Q:=PP) hb o o rfl (fun _ _=>rfl) (fun _ _=>rfl)]
  --> ⊢ nuclearRepulsion nuclei + ∑ p ∈ range 49, ∑ q ∈ range 49, (PP p q + PP p q) * form₁ (fun y => -(List.map (fun n => n.1 / ‖y - n.2‖) nuclei).sum) (bs p) (bs q) + (∑ p ∈ range 49, ∑ q ∈ range 49, ∑ r ∈ range 49, ∑ s ∈ range 49, ((PP p q + PP p q) * (PP r s + PP r s) - PP p s * PP q r - PP p s * PP q r) * ∫ (y : Space) (z : Space), (bs p * bs q) y * (bs r * bs s) z / ‖y - z‖) / 2 < (nuclearRepulsion nuclei - 636.19) * 1
  have key {a b c d n:ℝ} (h:a+b/2< -636.19) (e:c=a) (f:d=b) : n+c+d/2<(n-636.19)*1 := by linarith
  refine key he.1 ?_ ?_
  --> ⊢ … = ∑ p ∈ range 49, ∑ q ∈ range 49, (PP p q + PP p q) * (kin p q - (9 * att p q (-5.768) + 5 * att p q 0.104 + 17 * att p q 3.023))
  · refine sum_congr rfl fun p a=>sum_congr rfl fun q b=>congrArg _ ?_
    --> p : ℕ;  a : p ∈ range 49;  q : ℕ;  b : q ∈ range 49  ⊢ … = kin p q - …
    rw [mem_range] at a b
    --> a : p < 49;  b : q < 49
    have A:=hb p a
    --> A : Trial (bs p)
    have B:=hb q b
    --> B : Trial (bs q)
    have t (z:ℝ) : ∫x,1/‖x-!₂[0,0,z]‖*(bs p x*bs q x)=att p q z := by
      unfold bs; rw [gto_coulomb (pp a b)]; simp only [hermiteCoulomb_eq]; rfl
    simp only [ve]
    --> ⊢ form₁ (fun y => vv y) (bs p) (bs q) = …
    rw [form₁_eq vw A B,sub_eq_add_neg]
    --> ⊢ ∑ k, (∫ (x : Space), pd (unit k) (bs p) x * pd (unit k) (bs q) x) / 2 + ∫ (x : Space), vv x * (bs p x * bs q x) = kin p q + -…
    refine congrArg₂ _ ?_ ?_
    --> ⊢ ∑ k, (∫ (x : Space), pd (unit k) (bs p) x * pd (unit k) (bs q) x) / 2 = kin p q
    · simp only [bs,gto_slopes (pp a b),kin,sum_range,prod_range,Fin.val_inj]; /-> ⊢ ∑ x, (∏ x_1, if x_1 = x then qm_slopes (ex p) (ce p ↑x_1) (an p ↑x_1) (ex q) (ce q ↑x_1) (an q ↑x_1) else qm_overlap (ex p) (ce p ↑x_1) (an p ↑x_1) (ex q) (ce q ↑x_1) (an q ↑x_1)) / 2 = ∑ x, (∏ x_1, if x_1 = x then qm_slopes (ex p) (ce p ↑x_1) (an p ↑x_1) (ex q) (ce q ↑x_1) (an q ↑x_1) else ov p q ↑x_1) / 2 -/ rfl
    --> ⊢ ∫ (x : Space), vv x * (bs p x * bs q x) = -(9 * att p q (-5.768) + 5 * att p q 0.104 + 17 * att p q 3.023)
    · simp (disch:=fun_prop) only [vv,neg_mul,add_mul,mul_assoc,integral_neg,integral_add,integral_const_mul,t]
  --> ⊢ ∑ p ∈ range 49, … = ∑ p ∈ range 49, ∑ q ∈ range 49, ∑ r ∈ range 49, ∑ s ∈ range 49, ((PP p q + PP p q) * (PP r s + PP r s) - PP p s * PP q r - PP p s * PP q r) * ert (min p q) (max p q) (min r s) (max r s)
  · refine sum_congr rfl fun p a=>sum_congr rfl fun q b=>sum_congr rfl fun r c=>sum_congr rfl fun s d=>congrArg _ ?_
    --> p : ℕ;  a : p ∈ range 49;  q : ℕ;  b : q ∈ range 49;  r : ℕ;  c : r ∈ range 49;  s : ℕ
    --> d : s ∈ range 49
    --> ⊢ ∫ (y : Space) (z : Space), (bs p * bs q) y * (bs r * bs s) z / ‖y - z‖ = ert (min p q) (max p q) (min r s) (max r s)
    rw [mem_range] at a b c d
    --> a : p < 49;  b : q < 49;  c : r < 49;  d : s < 49
    have t (p q) : bs p*bs q=bs (min p q)*bs (max p q) := by
      rcases le_total p q with h|h <;> simp [h,mul_comm]
    rw [t p q,t r s,ert,if_pos ⟨min_le_max,min_le_max⟩]
    --> ⊢ ∫ (y : Space) (z : Space), (bs (min p q) * bs (max p q)) y * (bs (min r s) * bs (max r s)) z / ‖y - z‖ = eri (min p q) (max p q) (min r s) (max r s)
    simp only [Pi.mul_apply,bs]
    --> ⊢ ∫ (y : Space) (z : Space), gto (ex (min p q)) (WithLp.toLp 2 fun k => ce (min p q) ↑k) (fun k => an (min p q) ↑k) y * gto (ex (max p q)) (WithLp.toLp 2 fun k => ce (max p q) ↑k) (fun k => an (max p q) ↑k) y * (gto (ex (min r s)) (WithLp.toLp 2 fun k => ce (min r s) ↑k) (fun k => an (min r s) ↑k) z * gto (ex (max r s)) (WithLp.toLp 2 fun k => ce (max r s) ↑k) (fun k => an (max r s) ↑k) z) / ‖y - z‖ = …
    rw [gto_repulsion (pp (by omega) (by omega)) (pp (by omega) (by omega))]
    simp only [hermiteCoulomb_eq]; rfl

def Good (q:(Space→ℝ)→ℝ) (C:ℝ) := ∃ (ι:Type) (t:Finset ι) (w:ι→ℝ) (f:ι→(Space→ℝ)),
  (∀a∈t,Rapid (f a)∧0 ≤ w a) ∧ (∑a∈t,w a*∫y,f a y^2) ≤ C ∧ ∀u,Test u→0 ≤ q u+∑a∈t,w a*(∫y,f a y*u y)^2
lemma Good.add {q r C D} (h:Good q C) (g:Good r D) : Good (fun u=>q u+r u) (C+D) := by
  obtain ⟨I,t,w,f,a,b,c⟩:=h
  --> I : Type;  t : Finset I;  w : I → ℝ;  f : I → Space → ℝ;  a : ∀ a ∈ t, Rapid (f a) ∧ 0 ≤ w a
  --> b : ∑ a ∈ t, w a * ∫ (y : Space), f a y ^ 2 ≤ C
  --> c : ∀ (u : Space → ℝ), Test u → 0 ≤ q u + ∑ a ∈ t, w a * (∫ (y : Space), f a y * u y) ^ 2
  obtain ⟨J,s,v,g,d,e,k⟩:=g
  --> J : Type;  s : Finset J;  v : J → ℝ;  g : J → Space → ℝ;  d : ∀ a ∈ s, Rapid (g a) ∧ 0 ≤ v a
  --> e : ∑ a ∈ s, v a * ∫ (y : Space), g a y ^ 2 ≤ D
  --> k : ∀ (u : Space → ℝ), Test u → 0 ≤ r u + ∑ a ∈ s, v a * (∫ (y : Space), g a y * u y) ^ 2
  refine ⟨I⊕J,t.disjSum s,Sum.elim w v,Sum.elim f g,?_,?_,fun u h=>?_⟩
  --> ⊢ ∀ a ∈ t.disjSum s, Rapid (Sum.elim f g a) ∧ 0 ≤ Sum.elim w v a
  · rintro (i|i) h
    --> i : I;  h : Sum.inl i ∈ t.disjSum s
    --> ⊢ Rapid (Sum.elim f g (Sum.inl i)) ∧ 0 ≤ Sum.elim w v (Sum.inl i)
    exacts [a i (by simpa using h),d i (by simpa using h)]
  --> ⊢ ∑ a ∈ t.disjSum s, Sum.elim w v a * ∫ (y : Space), Sum.elim f g a y ^ 2 ≤ C + D
  · simpa using add_le_add b e
  --> u : Space → ℝ;  h : Test u
  --> ⊢ 0 ≤ (fun u => q u + r u) u + ∑ a ∈ t.disjSum s, Sum.elim w v a * (∫ (y : Space), Sum.elim f g a y * u y) ^ 2
  · simp only [sum_disjSum,Sum.elim_inl,Sum.elim_inr]; /-> ⊢ 0 ≤ q u + r u + (∑ x ∈ t, w x * (∫ (y : Space), f x y * u y) ^ 2 + ∑ x ∈ s, v x * (∫ (y : Space), g x y * u y) ^ 2) -/ linarith [c u h,k u h]
lemma Good.mul {q C} (h:Good q C) (s:ℝ) (p:0 ≤ s) : Good (fun u=>s*q u) (s*C) := by
  obtain ⟨I,t,w,f,a,b,c⟩:=h
  --> I : Type;  t : Finset I;  w : I → ℝ;  f : I → Space → ℝ;  a : ∀ a ∈ t, Rapid (f a) ∧ 0 ≤ w a
  --> b : ∑ a ∈ t, w a * ∫ (y : Space), f a y ^ 2 ≤ C
  --> c : ∀ (u : Space → ℝ), Test u → 0 ≤ q u + ∑ a ∈ t, w a * (∫ (y : Space), f a y * u y) ^ 2
  refine ⟨I,t,fun i=>s*w i,f,fun i h=>⟨(a i h).1,mul_nonneg p (a i h).2⟩,?_,fun u h=>?_⟩ <;> simp only [mul_assoc,←mul_sum,←mul_add]
  --> ⊢ s * ∑ i ∈ t, w i * ∫ (y : Space), f i y ^ 2 ≤ s * C
  exacts [mul_le_mul_of_nonneg_left b p,mul_nonneg p (c u h)]
lemma atom (Z:ℝ) (p:0<Z) (c:Space) (n:ℕ) (g:(Space→ℝ)) (hg:Tempered g) (l:∀x,g x^2 ≤ 1) :
    Good (fun u=>form₁ (fun x=> -Z/‖x-c‖) (fun x=>g x*u x) (fun x=>g x*u x)-bohrLevel Z n*∫x,(g x*u x)^2)
    (∑q∈hydrogenShells n,(bohrLevel Z n-bohrLevel Z (q.2.2+q.1))) := by
  have T (q) (h:q∈hydrogenShells n) : Trial fun x=>hydrogenState Z q (x-c) := by
    have:=trial_hydrogenState p h
    --> this : Trial (hydrogenState Z q)
    first | fun_prop | exact?
  have W (q) (h:q∈hydrogenShells n) : 0 ≤ bohrLevel Z n-bohrLevel Z (q.2.2+q.1) := by
    have:=(mem_filter.1 h).2.2.le
    --> this : q.2.2 + q.1 ≤ n
    rw [sub_nonneg]; unfold bohrLevel; /-> ⊢ -(Z / (↑(q.2.2 + q.1) + 1)) ^ 2 / 2 ≤ -(Z / (↑n + 1)) ^ 2 / 2 -/ gcongr
  refine ⟨_,hydrogenShells n,fun q=>bohrLevel Z n-bohrLevel Z (q.2.2+q.1),fun q x=>hydrogenState Z q (x-c)*g x,fun q h=>⟨?_,W q h⟩,sum_le_sum fun q h=>mul_le_of_le_one_right (W q h) ?_,fun u h=>?_⟩
  --> q : ℕ × ℤ × ℕ;  h : q ∈ hydrogenShells n  ⊢ Rapid ((fun q x => hydrogenState Z q (x - c) * g x) q)
  · exact (by intro f h; fun_prop : ∀f:(Space→ℝ),Trial f→Rapid fun x=>f x*g x) _ (T q h)
  --> q : ℕ × ℤ × ℕ;  h : q ∈ hydrogenShells n
  --> ⊢ ∫ (y : Space), (fun q x => hydrogenState Z q (x - c) * g x) q y ^ 2 ≤ 1
  · have k (f:(Space→ℝ)) (h:Trial f) : ∫x,(f x*g x)^2 ≤ ∫x,f x^2 :=
      integral_mono (by fun_prop) (by fun_prop) fun x=>by simp only [mul_pow]; /-> f : Space → ℝ;  h : Trial f;  x : Space  ⊢ f x ^ 2 * g x ^ 2 ≤ f x ^ 2 -/ exact mul_le_of_le_one_right (sq_nonneg _) (l x)
    refine (k _ (T q h)).trans ?_
    --> ⊢ ∫ (x : Space), hydrogenState Z q (x - c) ^ 2 ≤ 1
    rw [integral_sub_right_eq_self (fun x=>hydrogenState Z q x^2)]
    --> ⊢ ∫ (x : Space), hydrogenState Z q x ^ 2 ∂volume ≤ 1
    simp [sq,hydrogenState_orthonormal p h h]
  --> u : Space → ℝ;  h : Test u
  --> ⊢ 0 ≤ … u + ∑ a ∈ hydrogenShells n, (fun q => bohrLevel Z n - bohrLevel Z (q.2.2 + q.1)) a * (∫ (y : Space), (fun q x => hydrogenState Z q (x - c) * g x) a y * u y) ^ 2
  · have:=Trial.le_form₁ (f:=fun x=>g x*u x) (by fun_prop) (by fun_prop) (fun q h=>(by intro f h; fun_prop : ∀f:(Space→ℝ),Trial f→Weight f) _ (T q h)) (fun _ h=>hydrogen_shells p c n h)
    --> this : (bohrLevel Z n * ∫ (x : Space), (g x * u x) ^ 2) - ∑ a ∈ hydrogenShells n, (bohrLevel Z n - bohrLevel Z (a.2.2 + a.1)) * (∫ (x : Space), hydrogenState Z a (x - c) * (g x * u x)) ^ 2 ≤ form₁ (fun x => -Z / ‖x - c‖) (fun x => g x * u x) fun x => g x * u x
    simp only [mul_assoc]; /-> ⊢ 0 ≤ (… - …) + ∑ x ∈ hydrogenShells n, (bohrLevel Z n - bohrLevel Z (x.2.2 + x.1)) * (∫ (y : Space), hydrogenState Z x (y - c) * (g y * u y)) ^ 2 -/ linarith
def th (k c:ℝ) (x:Space) := max 0 (min (Real.pi/2) (k*(x 2+c)))
@[fun_prop] lemma tht (k c) : Tempered (th k c) := by unfold th; /-> ⊢ Tempered fun x => max 0 (min (Real.pi / 2) (k * (x.ofLp 2 + c))) -/ fun_prop
lemma thd {k c x} (p:0 ≤ k) (h:DifferentiableAt ℝ (th k c) x) (v:Space) : |pd v (th k c) x| ≤ k*|v 2| := by
  have d : HasDerivAt (fun t:ℝ=>th k c (x+t•v)) (pd v (th k c) x) 0 := h.hasFDerivAt.hasLineDerivAt v
  have l : LipschitzWith ⟨k*|v 2|,by positivity⟩ fun t:ℝ=>k*((x+t•v) 2+c) := .of_dist_le_mul fun a b=>by
    --> a b : ℝ
    --> ⊢ dist (k * ((x + a • v).ofLp 2 + c)) (k * ((x + b • v).ofLp 2 + c)) ≤ ↑⟨k * |v.ofLp 2|, ⋯⟩ * dist a b
    change |k*(x 2+a*v 2+c)-k*(x 2+b*v 2+c)| ≤ k*|v 2| *|a-b|
    rw [show k*(x 2+a*v 2+c)-k*(x 2+b*v 2+c)=k*v 2*(a-b) by ring,abs_mul,abs_mul,abs_of_nonneg p]
  exact d.le_of_lipschitz ((l.const_min _).const_max 0)
lemma thg {k c x} (p:0 ≤ k) (h:DifferentiableAt ℝ (th k c) x) : ∑i,pd (unit i) (th k c) x^2 ≤ k^2 := by
  refine (sum_le_sum fun i _=>sq_le_sq.2 ((thd p h _).trans (le_abs_self _))).trans ?_
  --> ⊢ ∑ i, (k * |(unit i).ofLp 2|) ^ 2 ≤ k ^ 2
  simp [Fin.sum_univ_three,QM.unit]
lemma swm {a b} (h:a ≤ b) : sw a ≤ sw b := by
  have p:=Real.pi_pos
  --> p : 0 < Real.pi
  have u (a:ℝ) : max 0 (min (Real.pi/2) a) ≤ Real.pi/2 := max_le (by positivity) (min_le_left _ _)
  exact pow_le_pow_left₀ (Real.sin_nonneg_of_nonneg_of_le_pi (le_max_left _ _) (by linarith [u a])) (Real.sin_le_sin_of_le_of_le_pi_div_two (le_max_of_le_left (by linarith)) (u b) (by gcongr)) 2
lemma sw0 {a} (h:a ≤ 0) : sw a=0 := by simp [sw,h]
lemma sw1 {a} (h:1.58 ≤ a) : sw a=1 := by
  rw [sw,min_eq_left (by linarith [Real.pi_lt_d2]),max_eq_right (by positivity)]; /-> ⊢ Real.sin (Real.pi / 2) ^ 2 = 1 -/ simp
lemma term {Z c d w W l r z D:ℝ} (p:0 ≤ Z) (q:0 ≤ d) (a:l ≤ z) (b:z ≤ r) (h:w ≤ W) (o:W ≤ 1) (e:|z-c| ≤ D) (f:|z-c| ≤ 0.001→W=1) : Z*((1-W)/D)-d*W ≤ tm Z c d w l r := by
  refine sub_le_sub (mul_le_mul_of_nonneg_left ?_ p) (by gcongr)
  --> ⊢ (1 - W) / D ≤ (1 - w) / max 1e-3 (max (l - c) (c - r))
  have : 0 ≤ 1-w := by linarith
  by_cases k:|z-c| ≤ 0.001
  --> k : |z - c| ≤ 1e-3
  · rw [f k,sub_self,zero_div]; /-> ⊢ 0 ≤ (1 - w) / max 1e-3 (max (l - c) (c - r)) -/ positivity
  --> k : ¬|z - c| ≤ 1e-3
  · have j:=abs_le.1 e
    --> j : -D ≤ z - c ∧ z - c ≤ D
    exact div_le_div₀ this (by linarith) (by positivity) (max_le (by linarith) (max_le (by linarith) (by linarith)))
lemma pw (h:N.Facts) (x:Space) : 9*((1-(1-wa (x 2)))/‖x-!₂[0,0,-5.768]‖)-(0.5+0.775524*30.375)*(1-wa (x 2))+(5*((1-wa (x 2)*(1-wb (x 2)))/‖x-!₂[0,0,0.104]‖)-(28.5+9.375)*(wa (x 2)*(1-wb (x 2))))+(17*((1-wa (x 2)*wb (x 2))/‖x-!₂[0,0,3.023]‖)-(41-289/18)*(wa (x 2)*wb (x 2))) ≤ 19.9924-41 := by
  obtain ⟨z,l,r,a,b,d⟩ : ∃z:ℝ,-5.768 ≤ z∧z ≤ 3.023∧wa (x 2)=wa z∧wb (x 2)=wb z∧∀c,-5.768 ≤ c→c ≤ 3.023→|z-c| ≤ |x 2-c| := by
    unfold wa wb
    --> ⊢ ∃ z, -5.768 ≤ z ∧ z ≤ 3.023 ∧ sw (0.28 * (x.ofLp 2 + 5.75)) = sw (0.28 * (z + 5.75)) ∧ sw (0.68 * (x.ofLp 2 + -0.11)) = sw (0.68 * (z + -0.11)) ∧ …
    rcases le_total (x 2) (-5.768) with a|a
    --> a : x.ofLp 2 ≤ -5.768
    · refine ⟨-5.768,le_rfl,by norm_num,?_,?_,fun c _ _=>?_⟩
      --> ⊢ sw (0.28 * (x.ofLp 2 + 5.75)) = sw (0.28 * (-5.768 + 5.75))
      iterate 2 rw [sw0,sw0] <;> linarith
      --> c : ℝ;  x✝¹ : -5.768 ≤ c;  x✝ : c ≤ 3.023  ⊢ |-5.768 - c| ≤ |x.ofLp 2 - c|
      rw [abs_of_nonpos,abs_of_nonpos] <;> linarith
    --> a : -5.768 ≤ x.ofLp 2
    rcases le_total (x 2) 3.023 with b|b
    --> b : x.ofLp 2 ≤ 3.023
    · exact ⟨_,a,b,rfl,rfl,fun _ _ _=>le_rfl⟩
    --> b : 3.023 ≤ x.ofLp 2
    refine ⟨3.023,by norm_num,le_rfl,?_,?_,fun c _ _=>?_⟩
    --> ⊢ sw (0.28 * (x.ofLp 2 + 5.75)) = sw (0.28 * (3.023 + 5.75))
    iterate 2 rw [sw1,sw1] <;> linarith
    --> c : ℝ;  x✝¹ : -5.768 ≤ c;  x✝ : c ≤ 3.023  ⊢ |3.023 - c| ≤ |x.ofLp 2 - c|
    rw [abs_of_nonneg,abs_of_nonneg] <;> linarith
  rw [a,b]
  --> ⊢ 9 * ((1 - (1 - wa z)) / ‖x - !₂[0, 0, -5.768]‖) - (0.5 + 0.775524 * 30.375) * (1 - wa z) + (5 * ((1 - wa z * (1 - wb z)) / ‖x - !₂[0, 0, 0.104]‖) - (28.5 + 9.375) * (wa z * (1 - wb z))) + (17 * ((1 - wa z * wb z) / ‖x - !₂[0, 0, 3.023]‖) - (41 - 289 / 18) * (wa z * wb z)) ≤ 19.9924 - 41
  obtain ⟨i,hi,L,R⟩ : ∃i<4001,gr i ≤ z∧z ≤ gr (i+1) := by
    have A:=Nat.floor_le (a:=(z+5.768)*(4000000/8791)) (by linarith)
    --> A : ↑⌊(z + 5.768) * (4000000 / 8791)⌋₊ ≤ (z + 5.768) * (4000000 / 8791)
    have B:=Nat.lt_floor_add_one ((z+5.768)*(4000000/8791))
    --> B : (z + 5.768) * (4000000 / 8791) < ↑⌊(z + 5.768) * (4000000 / 8791)⌋₊ + 1
    generalize ⌊(z+5.768)*(4000000/8791)⌋₊=i at A B
    --> i : ℕ;  A : ↑i ≤ (z + 5.768) * (4000000 / 8791);  B : (z + 5.768) * (4000000 / 8791) < ↑i + 1
    refine ⟨i,by rify; linarith,?_,?_⟩ <;> unfold gr <;> push_cast <;> linarith
  have D (c:ℝ) (a b) : |z-c| ≤ ‖x-!₂[0,0,c]‖ := (d c a b).trans (PiLp.norm_apply_le (x-!₂[0,0,c]) 2)
  have A {a b} (h:a ≤ b) : wa a ≤ wa b := swm (by linarith)
  have B {a b} (h:a ≤ b) : wb a ≤ wb b := swm (by linarith)
  have a0 (z) : 0 ≤ wa z := sq_nonneg _
  have b0 (z) : 0 ≤ wb z := sq_nonneg _
  have a1 (z) : wa z ≤ 1 := Real.sin_sq_le_one _
  have b1 (z) : wb z ≤ 1 := Real.sin_sq_le_one _
  refine le_trans ?_ (le_sub_iff_add_le.2 (h.1 i hi).le)
  --> ⊢ … ≤ cell (gr i) (gr (i + 1))
  unfold cell
  --> ⊢ … ≤ tm 9 (-5.768) (0.5 + 0.775524 * 30.375) (1 - wa (gr (i + 1))) (gr i) (gr (i + 1)) + tm 5 0.104 (28.5 + 1.0 * 9.375) (wa (gr i) * (1 - wb (gr (i + 1)))) (gr i) (gr (i + 1)) + tm 17 3.023 (41 - 289 / 18) (wa (gr i) * wb (gr i)) (gr i) (gr (i + 1))
  simp only [one_mul,show (1.0:ℝ)=1 by norm_num]
  --> ⊢ … ≤ … + tm 5 0.104 (28.5 + 9.375) (wa (gr i) * (1 - wb (gr (i + 1)))) (gr i) (gr (i + 1)) + …
  refine add_le_add (add_le_add ?_ ?_) ?_ <;> refine term (by norm_num) (by norm_num) L R ?_ ?_ (D _ (by norm_num) (by norm_num)) (fun k=>?_)
  --> ⊢ 1 - wa (gr (i + 1)) ≤ 1 - wa z
  · linarith [A R]
  --> ⊢ 1 - wa z ≤ 1
  · linarith [a0 z]
  --> k : |z - -5.768| ≤ 1e-3  ⊢ 1 - wa z = 1
  · rw [abs_le] at k; /-> k : -1e-3 ≤ z - -5.768 ∧ z - -5.768 ≤ 1e-3 -/ rw [wa,sw0] <;> linarith
  --> ⊢ wa (gr i) * (1 - wb (gr (i + 1))) ≤ wa z * (1 - wb z)
  · exact mul_le_mul (A L) (by linarith [B R]) (sub_nonneg.2 (b1 _)) (a0 _)
  --> ⊢ wa z * (1 - wb z) ≤ 1
  · nlinarith [a0 z,b0 z,a1 z]
  --> k : |z - 0.104| ≤ 1e-3  ⊢ wa z * (1 - wb z) = 1
  · rw [abs_le] at k; /-> k : -1e-3 ≤ z - 0.104 ∧ z - 0.104 ≤ 1e-3 -/ rw [wa,sw1,wb,sw0] <;> linarith
  --> ⊢ wa (gr i) * wb (gr i) ≤ wa z * wb z
  · exact mul_le_mul (A L) (B L) (b0 _) (a0 _)
  --> ⊢ wa z * wb z ≤ 1
  · exact mul_le_one₀ (a1 _) (b0 _) (b1 _)
  --> k : |z - 3.023| ≤ 1e-3  ⊢ wa z * wb z = 1
  · rw [abs_le] at k; /-> k : -1e-3 ≤ z - 3.023 ∧ z - 3.023 ≤ 1e-3 -/ rw [wa,sw1,wb,sw1] <;> linarith
section
open Real
lemma loc {a b u:(Space→ℝ)} {x} (A:DifferentiableAt ℝ a x) (B:DifferentiableAt ℝ b x) (U:DifferentiableAt ℝ u x) (v) :
    pd v (fun x=>cos (a x)*u x) x^2+pd v (fun x=>sin (a x)*cos (b x)*u x) x^2+pd v (fun x=>sin (a x)*sin (b x)*u x) x^2 ≤ pd v u x^2+(pd v a x^2+pd v b x^2)*u x^2 := by
  have k {a u:(Space→ℝ)} (A:DifferentiableAt ℝ a x) (U:DifferentiableAt ℝ u x) : pd v (fun x=>cos (a x)*u x) x^2+pd v (fun x=>sin (a x)*u x) x^2=pd v u x^2+pd v a x^2*u x^2 := by
    rw [pd_mul A.cos U,pd_mul A.sin U,pd_comp (hasDerivAt_cos _) A,pd_comp (hasDerivAt_sin _) A]
    --> ⊢ (-sin (a x) * pd v a x * u x + cos (a x) * pd v u x) ^ 2 + (cos (a x) * pd v a x * u x + sin (a x) * pd v u x) ^ 2 = …
    linear_combination (pd v u x^2+pd v a x^2*u x^2)*sin_sq_add_cos_sq (a x)
  have p:=k A U
  --> p : pd v (fun x => cos (a x) * u x) x ^ 2 + pd v (fun x => sin (a x) * u x) x ^ 2 = pd v u x ^ 2 + pd v a x ^ 2 * u x ^ 2
  have q:=k B (u:=fun x=>sin (a x)*u x) (by fun_prop)
  --> q : pd v (fun x => cos (b x) * (sin (a x) * u x)) x ^ 2 + pd v (fun x => sin (b x) * (sin (a x) * u x)) x ^ 2 = pd v (fun x => sin (a x) * u x) x ^ 2 + pd v b x ^ 2 * (sin (a x) * u x) ^ 2
  simp only [mul_comm (sin (a _)) (cos (b _)),mul_comm (sin (a _)) (sin (b _)),mul_assoc]
  --> ⊢ … + pd v (fun x => cos (b x) * (sin (a x) * u x)) x ^ 2 + pd v (fun x => sin (b x) * (sin (a x) * u x)) x ^ 2 ≤ …
  linarith [mul_le_mul_of_nonneg_left (sin_sq_le_one (a x)) (sq_nonneg (pd v b x*u x))]
set_option maxHeartbeats 2000000 in
lemma bare (h:N.Facts) : Good (fun u=>form₁ vv u u+20.2628*∫x,u x^2) 241.655 := by
  have m {a b:ℝ} (h:a^2 ≤ 1) (g:b^2 ≤ 1) : (a*b)^2 ≤ 1 := by rw [mul_pow]; /-> ⊢ a ^ 2 * b ^ 2 ≤ 1 -/ exact mul_le_one₀ h (sq_nonneg _) g
  have F (n) := atom 9 (by norm_num) !₂[0,0,-5.768] n (fun x=>cos (th 0.28 5.75 x)) (by fun_prop) fun _=>cos_sq_le_one _
  --> F : ∀ (n : ℕ), Good (fun u => (form₁ (fun x => -9 / ‖x - !₂[0, 0, -5.768]‖) (fun x => cos (th 0.28 5.75 x) * u x) fun x => cos (th 0.28 5.75 x) * u x) - bohrLevel 9 n * ∫ (x : Space), (cos (th 0.28 5.75 x) * u x) ^ 2) (∑ q ∈ hydrogenShells n, (bohrLevel 9 n - bohrLevel 9 (q.2.2 + q.1)))
  have B := atom 5 (by norm_num) !₂[0,0,0.104] 1 (fun x=>sin (th 0.28 5.75 x)*cos (th 0.68 (-0.11) x)) (by fun_prop) fun _=>m (sin_sq_le_one _) (cos_sq_le_one _)
  --> B : Good (fun u => (form₁ (fun x => -5 / ‖x - !₂[0, 0, 0.104]‖) (fun x => sin (th 0.28 5.75 x) * cos (th 0.68 (-0.11) x) * u x) fun x => sin (th 0.28 5.75 x) * cos (th 0.68 (-0.11) x) * u x) - bohrLevel 5 1 * ∫ (x : Space), (sin (th 0.28 5.75 x) * cos (th 0.68 (-0.11) x) * u x) ^ 2) (∑ q ∈ hydrogenShells 1, (bohrLevel 5 1 - bohrLevel 5 (q.2.2 + q.1)))
  have C := atom 17 (by norm_num) !₂[0,0,3.023] 2 (fun x=>sin (th 0.28 5.75 x)*sin (th 0.68 (-0.11) x)) (by fun_prop) fun _=>m (sin_sq_le_one _) (sin_sq_le_one _)
  --> C : Good (fun u => (form₁ (fun x => -17 / ‖x - !₂[0, 0, 3.023]‖) (fun x => sin (th 0.28 5.75 x) * sin (th 0.68 (-0.11) x) * u x) fun x => sin (th 0.28 5.75 x) * sin (th 0.68 (-0.11) x) * u x) - bohrLevel 17 2 * ∫ (x : Space), (sin (th 0.28 5.75 x) * sin (th 0.68 (-0.11) x) * u x) ^ 2) (∑ q ∈ hydrogenShells 2, (bohrLevel 17 2 - bohrLevel 17 (q.2.2 + q.1)))
  obtain ⟨I,t,w,f,a,b,c⟩:=((((F 1).mul 0.775524 (by norm_num)).add ((F 0).mul (1-0.775524) (by norm_num))).add B).add C
  --> I : Type;  t : Finset I;  w : I → ℝ;  f : I → Space → ℝ;  a : ∀ a ∈ t, Rapid (f a) ∧ 0 ≤ w a
  --> b : ∑ a ∈ t, w a * ∫ (y : Space), f a y ^ 2 ≤ 0.775524 * ∑ q ∈ hydrogenShells 1, (bohrLevel 9 1 - bohrLevel 9 (q.2.2 + q.1)) + (1 - 0.775524) * ∑ q ∈ hydrogenShells 0, (bohrLevel 9 0 - bohrLevel 9 (q.2.2 + q.1)) + ∑ q ∈ hydrogenShells 1, (bohrLevel 5 1 - bohrLevel 5 (q.2.2 + q.1)) + ∑ q ∈ hydrogenShells 2, (bohrLevel 17 2 - bohrLevel 17 (q.2.2 + q.1))
  clear F B C
  refine ⟨I,t,w,f,a,b.trans ?_,fun u hu=>(c u hu).trans (add_le_add ?_ le_rfl)⟩
  --> ⊢ 0.775524 * ∑ q ∈ hydrogenShells 1, (bohrLevel 9 1 - bohrLevel 9 (q.2.2 + q.1)) + (1 - 0.775524) * ∑ q ∈ hydrogenShells 0, (bohrLevel 9 0 - bohrLevel 9 (q.2.2 + q.1)) + ∑ q ∈ hydrogenShells 1, (bohrLevel 5 1 - bohrLevel 5 (q.2.2 + q.1)) + ∑ q ∈ hydrogenShells 2, (bohrLevel 17 2 - bohrLevel 17 (q.2.2 + q.1)) ≤ 241.655
  · simp only [sum_hydrogenShells]; norm_num [sum_range_succ,bohrLevel]
  --> u : Space → ℝ;  hu : Test u  ⊢ (long)
  clear a b c
  have tu:=hu.trial
  --> tu : Trial u  ⊢ (long)
  have:=vw
  --> this : Weight vv  ⊢ (long)
  simp only [form₁,←integral_const_mul]
  simp (disch:=fun_prop) only [←integral_const_mul,←integral_sub,←integral_add]
  apply integral_mono_ae
  · fun_prop
  --> ⊢ Integrable (fun x => ∑ k, pd (unit k) u x * pd (unit k) u x / 2 + vv x * (u x * u x) + 20.2628 * u x ^ 2) volume
  · fun_prop
  filter_upwards [(tht 0.28 5.75).ae_differentiableAt,(tht 0.68 (-0.11)).ae_differentiableAt,tu.ae_differentiableAt] with x A B U
  --> x : Space;  A : DifferentiableAt ℝ (th 0.28 5.75) x;  B : DifferentiableAt ℝ (th 0.68 (-0.11)) x
  --> U : DifferentiableAt ℝ u x  ⊢ (long)
  have p:=mul_le_mul_of_nonneg_right (pw h x) (sq_nonneg (u x))
  --> p : (9 * ((1 - (1 - wa (x.ofLp 2))) / ‖x - !₂[0, 0, -5.768]‖) - (0.5 + 0.775524 * 30.375) * (1 - wa (x.ofLp 2)) + (5 * ((1 - wa (x.ofLp 2) * (1 - wb (x.ofLp 2))) / ‖x - !₂[0, 0, 0.104]‖) - (28.5 + 9.375) * (wa (x.ofLp 2) * (1 - wb (x.ofLp 2)))) + (17 * ((1 - wa (x.ofLp 2) * wb (x.ofLp 2)) / ‖x - !₂[0, 0, 3.023]‖) - (41 - 289 / 18) * (wa (x.ofLp 2) * wb (x.ofLp 2)))) * u x ^ 2 ≤ (19.9924 - 41) * u x ^ 2
  --> ⊢ (long)
  have q:=mul_le_mul_of_nonneg_right (add_le_add (thg (by norm_num) A) (thg (by norm_num) B)) (sq_nonneg (u x))
  --> q : (∑ i, pd (unit i) (th 0.28 5.75) x ^ 2 + ∑ i, pd (unit i) (th 0.68 (-0.11)) x ^ 2) * u x ^ 2 ≤ (0.28 ^ 2 + 0.68 ^ 2) * u x ^ 2
  --> ⊢ (long)
  rw [show wa (x 2)=sin (th 0.28 5.75 x)^2 from rfl,show wb (x 2)=sin (th 0.68 (-0.11) x)^2 from rfl] at p
  simp only [Fin.sum_univ_three,←sq,mul_pow,cos_sq',vv,bohrLevel] at q ⊢
  --> q : (pd (unit 0) (th 0.28 5.75) x ^ 2 + pd (unit 1) (th 0.28 5.75) x ^ 2 + pd (unit 2) (th 0.28 5.75) x ^ 2 + (pd (unit 0) (th 0.68 (-0.11)) x ^ 2 + pd (unit 1) (th 0.68 (-0.11)) x ^ 2 + pd (unit 2) (th 0.68 (-0.11)) x ^ 2)) * u x ^ 2 ≤ (0.28 ^ 2 + 0.68 ^ 2) * u x ^ 2
  --> ⊢ (long)
  push_cast
  linear_combination p+q/2+(loc A B U (unit 0)+loc A B U (unit 1)+loc A B U (unit 2))/2
end
lemma fin (h:N.Facts) : quantity∈Set.Icc 0 455.005 := by
  have R:=regular_molecule 30 15 nuclei
  --> R : Regular (molecule 30 15 nuclei)
  apply R.groundValue_mem
  --> ⊢ ∀ᶠ (ψ : Config 30 → ℝ) in nearGround (molecule 30 15 nuclei), mean (pairSum fun r => 1 / r) ψ ∈ Set.Icc 0 455.005
  filter_upwards [nearGround_state (hf h)] with ψ ⟨⟨s,k,P,n⟩,e⟩
  --> ψ : Config 30 → ℝ;  s : ContDiff ℝ (↑⊤) ψ;  k : HasCompactSupport ψ
  --> P : (molecule 30 15 nuclei).Allowed ψ;  n : ∫ (x : Fin 30 → Space), ψ x ^ 2 = 1
  --> e : (molecule 30 15 nuclei).energy ψ < nuclearRepulsion nuclei - 636.19
  refine ⟨by unfold mean pairSum; positivity,?_⟩
  --> ⊢ mean (pairSum fun r => 1 / r) ψ ≤ 455.005
  have T:Test ψ:=⟨s,k⟩
  obtain ⟨I,t,w,f,a,b,c⟩:=bare h
  --> I : Type;  t : Finset I;  w : I → ℝ;  f : I → Space → ℝ;  a : ∀ a ∈ t, Rapid (f a) ∧ 0 ≤ w a
  --> b : ∑ a ∈ t, w a * ∫ (y : Space), f a y ^ 2 ≤ 241.655
  --> c : ∀ (u : Space → ℝ), Test u → 0 ≤ (fun u => form₁ vv u u + 20.2628 * ∫ (x : Space), u x ^ 2) u + ∑ a ∈ t, w a * (∫ (y : Space), f a y * u y) ^ 2
  have F (s):=filling_squares (e:= -20.2628) s (by norm_num) P T vw (fun i h=>(a i h).1) (fun i h=>(a i h).2) (fun u h=>by linarith [c u h])
  --> F : ∀ (s : ℕ), (↑(spinCount 30 15 s) * -20.2628 - ∑ a ∈ t, w a * ∫ (y : Space), f a y ^ 2) * ∫ (x : Config 30), ψ x ^ 2 ≤ ∑ i with spin 15 i = s, ((∫ (x : Config 30), gradSqOf i ψ x) / 2 + ∫ (x : Config 30), vv (x i) * ψ x ^ 2)
  have G:=add_spins (F 0) (F 1)
  --> G : ((↑(spinCount 30 15 0) * -20.2628 - ∑ a ∈ t, w a * ∫ (y : Space), f a y ^ 2) * ∫ (x : Config 30), ψ x ^ 2) + (↑(spinCount 30 15 1) * -20.2628 - ∑ a ∈ t, w a * ∫ (y : Space), f a y ^ 2) * ∫ (x : Config 30), ψ x ^ 2 ≤ ∑ i, ((∫ (x : Config 30), gradSqOf i ψ x) / 2 + ∫ (x : Config 30), vv (x i) * ψ x ^ 2)
  have V (x) : (molecule 30 15 nuclei).potential x=pairSum (fun r=>1/r) x+∑i,vv (x i)+nuclearRepulsion nuclei := by
    simp only [molecule,coulomb,pairSum,←ve,sum_sub_distrib,sum_neg_distrib]; /-> ⊢ ∑ x_1, ∑ j < x_1, 1 / ‖x x_1 - x j‖ - ∑ x_1, (List.map (fun n => n.1 / ‖x x_1 - n.2‖) nuclei).sum + nuclearRepulsion nuclei = ∑ x_1, ∑ j < x_1, 1 / ‖x x_1 - x j‖ + -∑ x_1, (List.map (fun n => n.1 / ‖x x_1 - n.2‖) nuclei).sum + nuclearRepulsion nuclei -/ ring
  have i1:Integrable fun x=>pairSum (fun r=>1/r) x*ψ x^2 := by unfold pairSum; /-> ⊢ Integrable (fun x => (∑ i, ∑ j < i, (fun r => 1 / r) ‖x i - x j‖) * ψ x ^ 2) volume -/ fun_prop
  have i2 (i) (_:i∈(univ:Finset (Fin 30))):Integrable fun x:Config 30=>vv (x i)*ψ x^2 := by unfold vv; /-> ⊢ Integrable (fun x => -(9 * (1 / ‖x i - !₂[0, 0, -5.768]‖) + 5 * (1 / ‖x i - !₂[0, 0, 0.104]‖) + 17 * (1 / ‖x i - !₂[0, 0, 3.023]‖)) * ψ x ^ 2) volume -/ fun_prop
  have i3:=integrable_finsetSum _ i2
  --> i3 : Integrable (fun a => ∑ i, vv (a i) * ψ a ^ 2) volume
  rw [energy_eq R.weight T.trial] at e
  --> e : ∑ i, (∫ (x : Config 30), gradSqOf i ψ x) / (2 * (molecule 30 15 nuclei).mass i) + ∫ (x : Fin 30 → Space), (molecule 30 15 nuclei).potential x * ψ x ^ 2 < nuclearRepulsion nuclei - 636.19
  simp only [V,add_mul,sum_mul] at e
  --> e : … + ∫ (x : Fin 30 → Space), pairSum (fun r => 1 / r) x * ψ x ^ 2 + ∑ i, vv (x i) * ψ x ^ 2 + nuclearRepulsion nuclei * ψ x ^ 2 < nuclearRepulsion nuclei - 636.19
  rw [integral_add (i1.fun_add i3) (by fun_prop),integral_add i1 i3,integral_finsetSum _ i2,integral_const_mul,n] at e
  --> e : … + (((∫ (a : Fin 30 → Space), pairSum (fun r => 1 / r) a * ψ a ^ 2) + ∑ i, ∫ (a : Config 30), vv (a i) * ψ a ^ 2) + nuclearRepulsion nuclei * 1) < nuclearRepulsion nuclei - 636.19
  simp only [molecule,mul_one] at e
  --> e : ∑ x, (∫ (x_1 : Config 30), gradSqOf x ψ x_1) / 2 + (… + nuclearRepulsion nuclei) < nuclearRepulsion nuclei - 636.19
  rw [sum_add_distrib,n,show spinCount 30 15 0=15 from rfl,show spinCount 30 15 1=15 from rfl] at G
  --> G : (↑15 * -20.2628 - …) * 1 + (↑15 * -20.2628 - …) * 1 ≤ ∑ x, (∫ (x_1 : Config 30), gradSqOf x ψ x_1) / 2 + ∑ x, ∫ (x_1 : Config 30), vv (x_1 x) * ψ x_1 ^ 2
  push_cast at G
  --> G : (15 * -20.2628 - …) * 1 + (15 * -20.2628 - …) * 1 ≤ …
  unfold mean; /-> ⊢ ∫ (x : Fin 30 → Space), pairSum (fun r => 1 / r) x * ψ x ^ 2 ≤ 455.005 -/ linarith
end
theorem main : Facts → Claim (0) ∧ ¬Claim (455.01) :=
  fun h=>⟨(fin h.N).1,by unfold Claim; /-> ⊢ ¬455.01 ≤ quantity -/ linarith [(fin h.N).2]⟩
end
```
